# C₃H₃O: indirect repulsion: bounds proved in Lean

## Problem

I want rigorous lower and upper bounds on the indirect, or exchange-correlation, part of the electrons' repulsion in the ground state of the radical C₃H₃O (SMILES C#CO[CH2]). That is the mean of 1/rᵢⱼ summed over the pairs of electrons, less ½ ∫∫ ρ(r) ρ(r′)/|r − r′|, where ρ is the electron density, in hartree. The Hamiltonian is the nonrelativistic Coulomb one, with fixed point nuclei, whose positions the Lean file below gives in bohr. If the lowest level is degenerate, I want the least value over its real wave functions.

## Result

The exact value is between -7124.80 and 1182.65.

## The claim in Lean 4

```lean
import Mathlib

open MeasureTheory

abbrev Space := EuclideanSpace ℝ (Fin 3)

/-- `N` quantum particles: their masses, their potential energy, and a condition on their wave function. -/
structure Particles (N : ℕ) where
  mass : Fin N → ℝ
  potential : (Fin N → Space) → ℝ
  Allowed : ((Fin N → Space) → ℝ) → Prop

def Particles.IsState {N : ℕ} (S : Particles N) (ψ : (Fin N → Space) → ℝ) : Prop :=
  ContDiff ℝ (⊤ : ℕ∞) ψ ∧ HasCompactSupport ψ ∧ S.Allowed ψ ∧ ∫ x, ψ x ^ 2 = 1

noncomputable def kinetic {N : ℕ} (mass : Fin N → ℝ) (ψ : (Fin N → Space) → ℝ)
    (x : Fin N → Space) : ℝ :=
  ∑ i, ∑ k, fderiv ℝ ψ x (Pi.single i (EuclideanSpace.single k 1)) ^ 2 / (2 * mass i)

noncomputable def Particles.energy {N : ℕ} (S : Particles N) (ψ : (Fin N → Space) → ℝ) : ℝ :=
  ∫ x, (kinetic S.mass ψ x + S.potential x * ψ x ^ 2)

noncomputable def Particles.groundEnergy {N : ℕ} (S : Particles N) : ℝ :=
  sInf (S.energy '' {ψ | S.IsState ψ})

/-- The Pauli principle for electrons, of which the first `up` have spin up and the rest spin down. -/
def Pauli {N : ℕ} (up : ℕ) (ψ : (Fin N → Space) → ℝ) : Prop :=
  ∀ i j : Fin N, i ≠ j → (i.val < up ↔ j.val < up) → ∀ x, ψ (x ∘ Equiv.swap i j) = -ψ x

/-- The Coulomb energy of electrons at `x`, among nuclei given as (charge, position). -/
noncomputable def coulomb {N : ℕ} (nuclei : List (ℝ × Space)) (x : Fin N → Space) : ℝ :=
  ∑ i, ((∑ j ∈ Finset.Iio i, 1 / ‖x i - x j‖) - (nuclei.map fun n => n.1 / ‖x i - n.2‖).sum)

/-- The Coulomb repulsion of the nuclei, with each pair counted once. -/
noncomputable def nuclearRepulsion : List (ℝ × Space) → ℝ
  | [] => 0
  | n :: rest => (rest.map fun m => n.1 * m.1 / ‖n.2 - m.2‖).sum + nuclearRepulsion rest

/-- `N` electrons, `up` of them with spin up, among fixed nuclei. -/
noncomputable def molecule (N up : ℕ) (nuclei : List (ℝ × Space)) : Particles N where
  mass _ := 1
  potential x := coulomb nuclei x + nuclearRepulsion nuclei
  Allowed := Pauli up

/-- The same particles, with a further condition on their wave function. -/
def Particles.restrict {N : ℕ} (S : Particles N) (P : ((Fin N → Space) → ℝ) → Prop) : Particles N :=
  { S with Allowed := fun ψ => S.Allowed ψ ∧ P ψ }

/-- The same particles, with `V` added to their potential energy. -/
def Particles.perturb {N : ℕ} (S : Particles N) (V : (Fin N → Space) → ℝ) : Particles N :=
  { S with potential := fun x => S.potential x + V x }

/-- The energy levels, by the min-max principle. They are counted from 0, with multiplicity. -/
noncomputable def Particles.level {N : ℕ} (S : Particles N) (k : ℕ) : ℝ :=
  sInf {E | ∃ ψ : Fin (k + 1) → (Fin N → Space) → ℝ, ∀ c : Fin (k + 1) → ℝ, ∑ a, c a ^ 2 = 1 →
    S.IsState (∑ a, c a • ψ a) ∧ S.energy (∑ a, c a • ψ a) ≤ E}

noncomputable def mean {N : ℕ} (f ψ : (Fin N → Space) → ℝ) : ℝ :=
  ∫ x, f x * ψ x ^ 2

/-- The value of `A` in the ground state, or its least value if there are several: the lower limit of
`A ψ` as the energy of `ψ` tends to the lowest. -/
noncomputable def Particles.groundValue {N : ℕ} (S : Particles N) (A : ((Fin N → Space) → ℝ) → ℝ) : ℝ :=
  sSup {a | ∃ ε > 0, ∀ ψ, S.IsState ψ → S.energy ψ ≤ S.groundEnergy + ε → a ≤ A ψ}

/-- The sum of `g` of the distance over the pairs of electrons, with each pair counted once. -/
noncomputable def pairSum {N : ℕ} (g : ℝ → ℝ) (x : Fin N → Space) : ℝ :=
  ∑ i, ∑ j ∈ Finset.Iio i, g ‖x i - x j‖

/-- The classical repulsion of the electron density with itself, ½ ∫∫ ρ(r) ρ(r') / |r - r'|. -/
noncomputable def directEnergy {N : ℕ} (ψ : (Fin N → Space) → ℝ) : ℝ :=
  mean (fun x => mean (fun y => ∑ i, ∑ j, 1 / ‖x i - y j‖) ψ) ψ / 2

noncomputable def nuclei : List (ℝ × Space) :=
  [(6, !₂[-0.004, -0.377, -3.438]), (6, !₂[0, 0.284, -1.264]), (8, !₂[-0.007, 1.019, 1.056]),
   (6, !₂[0.062, -0.696, 2.959]), (1, !₂[-0.001, -0.843, -5.359]), (1, !₂[-0.122, -2.677, 2.567]),
   (1, !₂[-0.17, 0.102, 4.802])]

noncomputable def quantity : ℝ :=
  (molecule 29 15 nuclei).groundValue fun ψ => mean (pairSum fun r => 1 / r) ψ - directEnergy ψ

def Claim (bound : ℝ) : Prop :=
  bound ≤ quantity
```

No numerical facts are assumed, so `Facts` below is just `True`.

## Proof

Comments that start with `-->` or `/->` are Lean's own output: what is new in the first goal and its hypotheses before the next tactic, apart from very long entries. In them, … is a subterm that hasn't changed since that goal or hypothesis was last shown.

```lean
set_option maxHeartbeats 4000000
noncomputable section
open Filter Topology
abbrev X := Fin 29 → Space
abbrev S := molecule 29 15 nuclei
def ee (i : Fin 29) (l : Fin 3) : X := Pi.single i (EuclideanSpace.single l 1)
def G (p : X → ℝ) (i : Fin 29) (x : X) := ∑ l, fderiv ℝ p x (ee i l)^2
def K (p : X → ℝ) := ∑ i, ∫ x, G p i x
def m (k r : ℝ) := max (1-k*r^2) 0
lemma m0 (k r) : 0 ≤ m k r := le_max_right _ _
lemma G0 (p i x) : 0 ≤ G p i x := by unfold G; /-> ⊢ 0 ≤ ∑ l, (fderiv ℝ p x) (ee i l) ^ 2 -/ positivity
lemma dm (x : ℝ) : HasDerivAt (fun x : ℝ => max x 0^2) (2*max x 0) x := …  -- left out, as it's proved elsewhere
lemma fat {f : ℕ → X → ℝ} {g : X → ℝ} {B : ℝ} (hi : ∀ n, Integrable (f n)) (h0 : ∀ n x, 0 ≤ f n x)
    (ht : ∀ x, Tendsto (f · x) atTop (𝓝 (g x))) (hb : ∀ n, ∫ x, f n x ≤ B) : Integrable g ∧ ∫ x, g x ≤ B := by
  have g0 : 0 ≤ᵐ[volume] g := ae_of_all _ fun x => ge_of_tendsto' (ht x) (h0 · x)
  have gm := aestronglyMeasurable_of_tendsto_ae atTop (fun n => (hi n).1) (ae_of_all _ ht)
  --> gm : AEStronglyMeasurable g volume
  have h : ∫⁻ x, ENNReal.ofReal (g x) ≤ ENNReal.ofReal B := by
    rw [lintegral_congr fun x => (ENNReal.tendsto_ofReal (ht x)).liminf_eq.symm]
    --> ⊢ ∫⁻ (a : X), liminf (fun a_1 => ENNReal.ofReal (f a_1 a)) atTop ≤ ENNReal.ofReal B
    refine (lintegral_liminf_le' fun n => (hi n).aemeasurable.ennreal_ofReal).trans ?_
    --> ⊢ liminf (fun i => ∫⁻ (a : X), ENNReal.ofReal (f i a) ∂volume) atTop ≤ ENNReal.ofReal B
    refine liminf_le_of_frequently_le' (.of_forall fun n => ?_)
    --> n : ℕ  ⊢ ∫⁻ (a : X), ENNReal.ofReal (f n a) ∂volume ≤ ENNReal.ofReal B
    rw [← ofReal_integral_eq_lintegral_ofReal (hi n) (ae_of_all _ (h0 n))]
    --> ⊢ ENNReal.ofReal (∫ (x : X), f n x ∂volume) ≤ ENNReal.ofReal B
    exact ENNReal.ofReal_le_ofReal (hb n)
  refine ⟨⟨gm,(hasFiniteIntegral_iff_ofReal g0).2 (h.trans_lt (by simp))⟩,?_⟩
  --> ⊢ ∫ (x : X), g x ≤ B
  rw [integral_eq_lintegral_of_nonneg_ae g0 gm]
  --> ⊢ (∫⁻ (a : X), ENNReal.ofReal (g a)).toReal ≤ B
  exact ENNReal.toReal_le_of_le_ofReal ((integral_nonneg (h0 0)).trans (hb 0)) h
lemma ns (v : Space) : ‖v‖^2=v 0^2+v 1^2+v 2^2 := by
  simp [EuclideanSpace.norm_sq_eq,Fin.sum_univ_three]
def u (e : ℝ) (v : Space) := (√(‖v‖^2+e))⁻¹
def F (k e : ℝ) (l : Fin 3) (v : Space) := v l*u e v*m k ‖v‖^2
def F' (k e : ℝ) (l : Fin 3) (v : Space) := (u e v-v l^2*u e v^3)*m k ‖v‖^2-4*k*v l^2*u e v*m k ‖v‖
lemma dF (k e l v) (he : 0<e) : HasDerivAt (fun t : ℝ => F k e l (v+t • EuclideanSpace.single l 1)) (F' k e l v) 0 := by
  have a := (hasDerivAt_id' (0:ℝ)).const_add (v l)
  --> a : HasDerivAt (fun x => v.ofLp l + x) 1 0
  have b : HasDerivAt (fun t : ℝ => ‖v+t • EuclideanSpace.single l (1:ℝ)‖^2) (2*v l) 0 := by
    refine (((a.fun_pow 2).add_const (‖v‖^2-v l^2)).congr_deriv (by simp)).congr_of_eventuallyEq (.of_forall fun t => ?_)
    --> t : ℝ  ⊢ … t = (fun x => (v.ofLp l + x) ^ 2 + (‖v‖ ^ 2 - v.ofLp l ^ 2)) t
    simp only [ns]; /-> ⊢ (v + t • EuclideanSpace.single l 1).ofLp 0 ^ 2 + (v + t • EuclideanSpace.single l 1).ofLp 1 ^ 2 + (v + t • EuclideanSpace.single l 1).ofLp 2 ^ 2 = (v.ofLp l + t) ^ 2 + (v.ofLp 0 ^ 2 + v.ofLp 1 ^ 2 + v.ofLp 2 ^ 2 - v.ofLp l ^ 2) -/ fin_cases l <;> simp <;> ring
  have c := ((b.add_const e).sqrt (by positivity)).fun_inv (by positivity)
  --> c : HasDerivAt (fun i => (√(‖v + i • EuclideanSpace.single l 1‖ ^ 2 + e))⁻¹) (-(2 * v.ofLp l / (2 * √(‖v + 0 • EuclideanSpace.single l 1‖ ^ 2 + e))) / √(‖v + 0 • EuclideanSpace.single l 1‖ ^ 2 + e) ^ 2) 0
  have d := (dm _).comp (0:ℝ) ((b.const_mul k).const_sub 1)
  --> d : HasDerivAt ((fun x => max x 0 ^ 2) ∘ fun x => 1 - k * ‖v + x • EuclideanSpace.single l 1‖ ^ 2) (2 * max (1 - k * ‖v + 0 • EuclideanSpace.single l 1‖ ^ 2) 0 * -(k * (2 * v.ofLp l))) 0
  refine (((a.fun_mul c).fun_mul d).congr_deriv ?_).congr_of_eventuallyEq (.of_forall fun t => ?_)
  · simp only [F',u,m,Function.comp,zero_smul,add_zero]; generalize √(‖v‖^2+e)=w; /-> w : ℝ  ⊢ (1 * w⁻¹ + v.ofLp l * (-(2 * v.ofLp l / (2 * w)) / w ^ 2)) * max (1 - k * ‖v‖ ^ 2) 0 ^ 2 + v.ofLp l * w⁻¹ * (2 * max (1 - k * ‖v‖ ^ 2) 0 * -(k * (2 * v.ofLp l))) = (w⁻¹ - v.ofLp l ^ 2 * w⁻¹ ^ 3) * max (1 - k * ‖v‖ ^ 2) 0 ^ 2 - 4 * k * v.ofLp l ^ 2 * w⁻¹ * max (1 - k * ‖v‖ ^ 2) 0 -/ ring
  --> t : ℝ
  --> ⊢ … t = (fun i => (v.ofLp l + i) * (√(‖v + i • EuclideanSpace.single l 1‖ ^ 2 + e))⁻¹ * ((fun x => max x 0 ^ 2) ∘ fun x => 1 - k * ‖v + x • EuclideanSpace.single l 1‖ ^ 2) i) t
  · simp [F,u,m]
lemma pw (k e a p : ℝ) (v : Space) (g : Fin 3 → ℝ) (hk : 0≤k) (he : 0<e) (ha : 0<a) :
    ‖v‖/(‖v‖^2+e)*m k ‖v‖^2*p^2 ≤ (2*k*‖v‖*m k ‖v‖+a*m k ‖v‖^3/2)*p^2+m k ‖v‖*(∑ l,g l^2)/(2*a)+(∑ l,(F' k e l v*p^2+F k e l v*(2*p*g l)))/2 := by
  have M := m0 k ‖v‖
  --> M : 0 ≤ m k ‖v‖
  have U : 0≤u e v := by unfold u; /-> ⊢ 0 ≤ (√(‖v‖ ^ 2 + e))⁻¹ -/ positivity
  have q : u e v^2=(‖v‖^2+e)⁻¹ := by rw [u,inv_pow,Real.sq_sqrt (by positivity)]
  have b : 0≤1-(‖v‖*u e v)^2 := by
    rw [mul_pow,q,sub_nonneg,← div_eq_mul_inv,div_le_one (by positivity)]; /-> ⊢ ‖v‖ ^ 2 ≤ ‖v‖ ^ 2 + e -/ linarith
  have c : 0≤1-‖v‖*u e v := by nlinarith
  rw [div_eq_mul_inv ‖v‖,← q]
  --> ⊢ ‖v‖ * u e v ^ 2 * m k ‖v‖ ^ 2 * p ^ 2 ≤ …
  unfold F F'
  --> ⊢ … ≤ … + (∑ l, (((u e v - v.ofLp l ^ 2 * u e v ^ 3) * m k ‖v‖ ^ 2 - 4 * k * v.ofLp l ^ 2 * u e v * m k ‖v‖) * p ^ 2 + v.ofLp l * u e v * m k ‖v‖ ^ 2 * (2 * p * g l))) / 2
  generalize m k ‖v‖=w at *
  --> w : ℝ;  M : 0 ≤ w
  --> ⊢ ‖v‖ * u e v ^ 2 * w ^ 2 * p ^ 2 ≤ (2 * k * ‖v‖ * w + a * w ^ 3 / 2) * p ^ 2 + (w * ∑ l, g l ^ 2) / (2 * a) + (∑ l, (((u e v - v.ofLp l ^ 2 * u e v ^ 3) * w ^ 2 - 4 * k * v.ofLp l ^ 2 * u e v * w) * p ^ 2 + v.ofLp l * u e v * w ^ 2 * (2 * p * g l))) / 2
  generalize u e v=z at *
  --> z : ℝ;  U : 0 ≤ z;  q : z ^ 2 = (‖v‖ ^ 2 + e)⁻¹;  b : 0 ≤ 1 - (‖v‖ * z) ^ 2;  c : 0 ≤ 1 - ‖v‖ * z
  --> ⊢ ‖v‖ * z ^ 2 * w ^ 2 * p ^ 2 ≤ … + (∑ l, (((z - v.ofLp l ^ 2 * z ^ 3) * w ^ 2 - 4 * k * v.ofLp l ^ 2 * z * w) * p ^ 2 + v.ofLp l * z * w ^ 2 * (2 * p * g l))) / 2
  have A : 0≤w*(∑ l,(g l+a*p*w*z*v l)^2)/(2*a) := by positivity
  have B : 0≤p^2*((1-(‖v‖*z)^2)*(a*w^3+z*w^2)/2+(1-‖v‖*z)*(z*w^2+2*k*‖v‖*w)) := by positivity
  have C : (‖v‖^2-(v 0^2+v 1^2+v 2^2))*p^2*(z^2*(a*w^3+z*w^2)/2+2*k*z*w)=0 := by simp [ns]
  refine sub_nonneg.1 ((add_nonneg (add_nonneg A B) C.ge).trans_eq ?_)
  --> ⊢ (w * ∑ l, (g l + a * p * w * z * v.ofLp l) ^ 2) / (2 * a) + p ^ 2 * ((1 - (‖v‖ * z) ^ 2) * (a * w ^ 3 + z * w ^ 2) / 2 + (1 - ‖v‖ * z) * (z * w ^ 2 + 2 * k * ‖v‖ * w)) + (‖v‖ ^ 2 - (v.ofLp 0 ^ 2 + v.ofLp 1 ^ 2 + v.ofLp 2 ^ 2)) * p ^ 2 * (z ^ 2 * (a * w ^ 3 + z * w ^ 2) / 2 + 2 * k * z * w) = … - ‖v‖ * z ^ 2 * w ^ 2 * p ^ 2
  simp only [Fin.sum_univ_three]; field_simp; ring
def P (Z k t r : ℝ) := Z*((1-m k r^2)/r+2*k*r*m k r+t*Z*m k r^3/2)
def V (v : Space) := (nuclei.map fun n => n.1/‖v-n.2‖).sum
section
variable {p : X → ℝ} (h : S.IsState p)
include h
lemma ic {f : X → ℝ} (c : Continuous f) (z : ∀ x,p x=0 → fderiv ℝ p x=0 → f x=0) : Integrable f :=
  c.integrable_of_hasCompactSupport (HasCompactSupport.intro h.2.1 fun x hx => z x (image_eq_zero_of_notMem_tsupport hx) (fderiv_of_notMem_tsupport ℝ hx))
lemma ip : Integrable fun x => p x^2 := ic h (h.1.continuous.pow 2) (by simp +contextual)
lemma ig (i) : Integrable (G p i) := by
  have c1 := h.1.continuous
  --> c1 : Continuous p
  have c2 := h.1.continuous_fderiv (by simp)
  --> c2 : Continuous (fderiv ℝ p)
  exact ic h (by (try unfold G); (try unfold F); (try unfold F'); (try unfold m); fun_prop) (by intro x a b; /-> x : X;  a : p x = 0;  b : fderiv ℝ p x = 0  ⊢ G p i x = 0 -/ simp [G,a,b])
lemma core (i) (d : X → Space) (cd : Continuous d) (hd : ∀ x l (t:ℝ), d (x+t • ee i l)=d x+t • EuclideanSpace.single l 1) (k a : ℝ) (hk : 0≤k) (ha : 0<a) :
    Integrable (fun x => 1/‖d x‖*m k ‖d x‖^2*p x^2) ∧ ∫ x,1/‖d x‖*m k ‖d x‖^2*p x^2 ≤ ∫ x,(2*k*‖d x‖*m k ‖d x‖+a*m k ‖d x‖^3/2)*p x^2+m k ‖d x‖*G p i x/(2*a) := by
  have c1 := h.1.continuous
  --> c1 : Continuous p
  have c2 := h.1.continuous_fderiv (by simp)
  --> c2 : Continuous (fderiv ℝ p)
  have I (e:ℝ) (he:0<e) : Integrable fun x => ‖d x‖/(‖d x‖^2+e)*m k ‖d x‖^2*p x^2 :=
    ic h (by unfold m; fun_prop (disch := intros; positivity)) (by simp +contextual)
  refine fat (fun n => I (1/(n+1)) (by positivity)) (by intros; positivity) (fun x => ?_) (fun n => ?_)
  --> x : X
  --> ⊢ Tendsto (fun x_1 => ‖d x‖ / (‖d x‖ ^ 2 + 1 / (↑x_1 + 1)) * m k ‖d x‖ ^ 2 * p x ^ 2) atTop (𝓝 (1 / ‖d x‖ * m k ‖d x‖ ^ 2 * p x ^ 2))
  · refine (Tendsto.mul_const _ ?_).mul_const _
    --> ⊢ Tendsto (fun x_1 => ‖d x‖ / (‖d x‖ ^ 2 + 1 / (↑x_1 + 1))) atTop (𝓝 (1 / ‖d x‖))
    generalize ‖d x‖=r
    --> r : ℝ  ⊢ Tendsto (fun x => r / (r ^ 2 + 1 / (↑x + 1))) atTop (𝓝 (1 / r))
    by_cases z : r=0
    --> z : r = 0
    · simp [z]
    --> z : ¬r = 0
    rw [show 1/r=r/(r^2+0) by rw [add_zero]; /-> ⊢ 1 / r = r / r ^ 2 -/ field_simp]
    --> ⊢ Tendsto (fun x => r / (r ^ 2 + 1 / (↑x + 1))) atTop (𝓝 (r / (r ^ 2 + 0)))
    exact tendsto_const_nhds.div (tendsto_one_div_add_atTop_nhds_zero_nat.const_add _) (by simpa)
  --> n : ℕ  ⊢ ∫ (x : X), ‖d x‖ / (‖d x‖ ^ 2 + 1 / (↑n + 1)) * m k ‖d x‖ ^ 2 * p x ^ 2 ≤ …
  have he : (0:ℝ)<1/(n+1) := by positivity
  generalize (1:ℝ)/(n+1)=e at *
  --> e : ℝ;  he : 0 < e  ⊢ ∫ (x : X), ‖d x‖ / (‖d x‖ ^ 2 + e) * m k ‖d x‖ ^ 2 * p x ^ 2 ≤ …
  have cu : Continuous (u e) := by unfold u; /-> ⊢ Continuous fun v => (√(‖v‖ ^ 2 + e))⁻¹ -/ fun_prop (disch := intros; /-> x✝ : Space  ⊢ √(‖x✝‖ ^ 2 + e) ≠ 0 -/ positivity)
  have A (l) : Integrable fun x => F' k e l (d x)*p x^2 := ic h (by (try unfold G); (try unfold F); (try unfold F'); (try unfold m); fun_prop) (by intro x a b; /-> ha : 0 < a✝;  l : Fin 3;  x : X;  a : p x = 0;  b : fderiv ℝ p x = 0  ⊢ F' k e l (d x) * p x ^ 2 = 0 -/ simp [G,a,b])
  have B (l) : Integrable fun x => F k e l (d x)*(2*p x*fderiv ℝ p x (ee i l)) := ic h (by (try unfold G); (try unfold F); (try unfold F'); (try unfold m); fun_prop) (by intro x a b; /-> ha : 0 < a✝;  l : Fin 3;  x : X;  a : p x = 0;  b : fderiv ℝ p x = 0  ⊢ F k e l (d x) * (2 * p x * (fderiv ℝ p x) (ee i l)) = 0 -/ simp [G,a,b])
  have D (l) : Integrable fun x => F k e l (d x)*p x^2 := ic h (by (try unfold G); (try unfold F); (try unfold F'); (try unfold m); fun_prop) (by intro x a b; /-> ha : 0 < a✝;  l : Fin 3;  x : X;  a : p x = 0;  b : fderiv ℝ p x = 0  ⊢ F k e l (d x) * p x ^ 2 = 0 -/ simp [G,a,b])
  have C (l) : ∫ x,F k e l (d x)*(2*p x*fderiv ℝ p x (ee i l)) = -∫ x,F' k e l (d x)*p x^2 := by
    refine integral_bilinear_hasLineDerivAt_right_eq_neg_left_of_integrable (B:=ContinuousLinearMap.mul ℝ ℝ) (v:=ee i l) (A l) (B l) (D l) ?_ ?_
    --> ⊢ ∀ x ∈ tsupport fun x => p x ^ 2, HasLineDerivAt ℝ (fun x => F k e l (d x)) (F' k e l (d x)) x (ee i l)
    · intro x _; simp only [HasLineDerivAt,hd]; /-> x : X;  a✝ : x ∈ tsupport fun x => p x ^ 2  ⊢ HasDerivAt (fun t => F k e l (d x + t • EuclideanSpace.single l 1)) (F' k e l (d x)) 0 -/ exact dF _ _ _ _ he
    --> ⊢ ∀ x ∈ tsupport fun x => F k e l (d x), HasLineDerivAt ℝ (fun x => p x ^ 2) (2 * p x * (fderiv ℝ p x) (ee i l)) x (ee i l)
    · intro x _
      --> x : X;  a✝ : x ∈ tsupport fun x => F k e l (d x)
      simpa using ((h.1.differentiable (by simp) x).hasFDerivAt.pow 2).hasLineDerivAt (ee i l)
  have R : Integrable fun x => (2*k*‖d x‖*m k ‖d x‖+a*m k ‖d x‖^3/2)*p x^2+m k ‖d x‖*G p i x/(2*a) := ic h (by (try unfold G); (try unfold F); (try unfold F'); (try unfold m); fun_prop) (by intro x a b; /-> ha : 0 < a✝;  x : X;  a : p x = 0;  b : fderiv ℝ p x = 0  ⊢ (2 * k * ‖d x‖ * m k ‖d x‖ + a✝ * m k ‖d x‖ ^ 3 / 2) * p x ^ 2 + m k ‖d x‖ * G p i x / (2 * a✝) = 0 -/ simp [G,a,b])
  have T := (integrable_finset_sum Finset.univ fun l _ => (A l).fun_add (B l)).div_const 2
  --> T : Integrable (fun x => (∑ i_1, (F' k e i_1 (d x) * p x ^ 2 + F k e i_1 (d x) * (2 * p x * (fderiv ℝ p x) (ee i i_1)))) / 2) volume
  refine (integral_mono (I e he) (R.fun_add T) fun x => pw k e a _ _ _ hk he ha).trans ?_
  --> ⊢ ∫ (x : X), … + (∑ i_1, (F' k e i_1 (d x) * p x ^ 2 + F k e i_1 (d x) * (2 * p x * (fderiv ℝ p x) (ee i i_1)))) / 2 ≤ ∫ (x : X), (2 * k * ‖d x‖ * m k ‖d x‖ + a * m k ‖d x‖ ^ 3 / 2) * p x ^ 2 + m k ‖d x‖ * G p i x / (2 * a)
  rw [integral_add R T,integral_div,integral_finset_sum _ fun l _ => (A l).fun_add (B l)]
  --> ⊢ (∫ (a_1 : X), (2 * k * ‖d a_1‖ * m k ‖d a_1‖ + a * m k ‖d a_1‖ ^ 3 / 2) * p a_1 ^ 2 + m k ‖d a_1‖ * G p i a_1 / (2 * a)) + (∑ i_1, ∫ (a : X), F' k e i_1 (d a) * p a ^ 2 + F k e i_1 (d a) * (2 * p a * (fderiv ℝ p a) (ee i i_1))) / 2 ≤ …
  simp [integral_add (A _) (B _),C]
lemma plain (i) (d : X → Space) (cd : Continuous d) (hd : ∀ x l (t:ℝ), d (x+t • ee i l)=d x+t • EuclideanSpace.single l 1) (a : ℝ) (ha : 0<a) :
    Integrable (fun x => 1/‖d x‖*p x^2) ∧ ∫ x,1/‖d x‖*p x^2 ≤ a/2+(∫ x,G p i x)/(2*a) := by
  simpa [m,integral_add ((ip h).const_mul _) ((ig h i).div_const _),integral_const_mul,integral_div,h.2.2.2] using core h i d cd hd 0 a le_rfl ha
omit h in
lemma sm (s : Finset (Fin 29)) {f : Fin 29 → X → ℝ} {b : Fin 29 → ℝ} (H : ∀ i∈s,Integrable (f i) ∧ ∫ x,f i x ≤ b i) : Integrable (fun x => ∑ i∈s,f i x) ∧ ∫ x,∑ i∈s,f i x ≤ ∑ i∈s,b i :=
  ⟨integrable_finset_sum _ fun i h => (H i h).1,(integral_finset_sum _ fun i h => (H i h).1).trans_le (Finset.sum_le_sum fun i h => (H i h).2)⟩
lemma wb (a:ℝ) (ha:0<a) : Integrable (fun x => pairSum (fun r => 1/r) x*p x^2) ∧ mean (pairSum fun r => 1/r) p ≤ 841*a/2+29*(K p/(2*a)) := by
  have H := sm .univ fun i _ => sm (.Iio i) fun j hj => plain h i (fun x => x i-x j) (by fun_prop) (by intros; simp [ee,(Finset.mem_Iio.1 hj).ne]; abel) a ha
  --> H : Integrable (fun x => ∑ i, ∑ i_1 < i, 1 / ‖x i - x i_1‖ * p x ^ 2) volume ∧ ∫ (x : X), ∑ i, ∑ i_1 < i, 1 / ‖x i - x i_1‖ * p x ^ 2 ≤ ∑ i, ∑ i_1 < i, (a / 2 + (∫ (x : X), G p i x) / (2 * a))
  simp only [mean,pairSum,Finset.sum_mul]
  --> ⊢ Integrable (fun x => ∑ x_1, ∑ i < x_1, 1 / ‖x x_1 - x i‖ * p x ^ 2) volume ∧ ∫ (x : Fin 29 → Space), ∑ x_1, ∑ i < x_1, 1 / ‖x x_1 - x i‖ * p x ^ 2 ≤ 841 * a / 2 + 29 * (K p / (2 * a))
  refine ⟨H.1,H.2.trans ((Finset.sum_le_sum fun i _ => Finset.sum_le_univ_sum_of_nonneg fun j => ?_).trans_eq ?_)⟩
  --> i : Fin 29;  x✝ : i ∈ Finset.univ;  j : Fin 29  ⊢ 0 ≤ a / 2 + (∫ (x : X), G p i x) / (2 * a)
  · have : 0≤∫ x,G p i x := integral_nonneg (G0 p i)
    positivity
  --> ⊢ ∑ i, ∑ x, (a / 2 + (∫ (x : X), G p i x) / (2 * a)) = 841 * a / 2 + 29 * (K p / (2 * a))
  · simp [K,Finset.sum_add_distrib,← Finset.mul_sum,← Finset.sum_div] <;> ring
lemma db (a:ℝ) (ha:0<a) : directEnergy p ≤ (841*a/2+29*(K p/(2*a)))/2 := by
  have A (y:X) : mean (fun x => ∑ i,∑ j,1/‖y i-x j‖) p ≤ 841*a/2+29*(K p/(2*a)) := by
    have H := sm .univ fun i _ => sm .univ fun j _ => plain h j (fun x => x j-y i) (by fun_prop) (by intros; simp [ee]; abel) a ha
    --> H : Integrable (fun x => ∑ i, ∑ i_1, 1 / ‖x i_1 - y i‖ * p x ^ 2) volume ∧ ∫ (x : X), ∑ i, ∑ i_1, 1 / ‖x i_1 - y i‖ * p x ^ 2 ≤ ∑ i, ∑ i, (a / 2 + (∫ (x : X), G p i x) / (2 * a))
    simp only [mean,Finset.sum_mul,norm_sub_rev (y _)]
    --> ⊢ ∫ (x : Fin 29 → Space), ∑ x_1, ∑ i, 1 / ‖x i - y x_1‖ * p x ^ 2 ≤ 841 * a / 2 + 29 * (K p / (2 * a))
    refine H.2.trans_eq ?_
    --> ⊢ ∑ i, ∑ i, (a / 2 + (∫ (x : X), G p i x) / (2 * a)) = 841 * a / 2 + 29 * (K p / (2 * a))
    simp [K,Finset.sum_add_distrib,← Finset.mul_sum,← Finset.sum_div] <;> ring
  refine div_le_div_of_nonneg_right ?_ (by norm_num)
  --> ⊢ mean (fun x => mean (fun y => ∑ i, ∑ j, 1 / ‖x i - y j‖) p) p ≤ 841 * a / 2 + 29 * (K p / (2 * a))
  refine (integral_mono_of_nonneg (ae_of_all _ fun x => ?_) ((ip h).const_mul _) (ae_of_all _ fun x => mul_le_mul_of_nonneg_right (A x) (sq_nonneg _))).trans ?_
  --> x : X  ⊢ 0 x ≤ mean (fun x_1 => ∑ i, ∑ j, 1 / ‖x i - x_1 j‖) p * p x ^ 2
  · simp only [mean,Pi.zero_apply]; /-> ⊢ 0 ≤ (∫ (x_1 : Fin 29 → Space), (∑ i, ∑ j, 1 / ‖x i - x_1 j‖) * p x_1 ^ 2) * p x ^ 2 -/ positivity
  --> ⊢ ∫ (a_1 : X), (841 * a / 2 + 29 * (K p / (2 * a))) * p a_1 ^ 2 ≤ 841 * a / 2 + 29 * (K p / (2 * a))
  · rw [integral_const_mul,h.2.2.2,mul_one]
def Ng (f : X → ℝ) := Integrable f ∧ ∫ x,f x ≤ 0
omit h in
lemma Ng.ad {f g} (a:Ng f) (b:Ng g) : Ng fun x => f x+g x := ⟨a.1.add b.1,by rw [integral_add a.1 b.1]; /-> ⊢ (∫ (a : X), f a) + ∫ (a : X), g a ≤ 0 -/ exact add_nonpos a.2 b.2⟩
lemma loc (i) (c:Space) (Z k t:ℝ) (hz:0<Z) (hk:0≤k) (ht:0<t) : Ng fun x => (Z/‖x i-c‖-P Z k t ‖x i-c‖)*p x^2-m k ‖x i-c‖*G p i x/(2*t) := by
  have c1 := h.1.continuous
  --> c1 : Continuous p
  have c2 := h.1.continuous_fderiv (by simp)
  --> c2 : Continuous (fderiv ℝ p)
  let d := fun x:X => x i-c
  let a := t*Z
  have cd : Continuous d := by fun_prop
  have H := core h i d cd (by intros; simp [d,ee]; abel) k a hk (by positivity)
  --> H : Integrable (fun x => 1 / ‖d x‖ * m k ‖d x‖ ^ 2 * p x ^ 2) volume ∧ ∫ (x : X), 1 / ‖d x‖ * m k ‖d x‖ ^ 2 * p x ^ 2 ≤ ∫ (x : X), (2 * k * ‖d x‖ * m k ‖d x‖ + a * m k ‖d x‖ ^ 3 / 2) * p x ^ 2 + m k ‖d x‖ * G p i x / (2 * a)
  have R : Integrable fun x => (2*k*‖d x‖*m k ‖d x‖+a*m k ‖d x‖^3/2)*p x^2+m k ‖d x‖*G p i x/(2*a) := ic h (by (try unfold G); (try unfold F); (try unfold F'); (try unfold m); fun_prop) (by intro x a b; /-> H : … ∧ … ≤ ∫ (x : X), (2 * k * ‖d x‖ * m k ‖d x‖ + a✝ * m k ‖d x‖ ^ 3 / 2) * p x ^ 2 + m k ‖d x‖ * G p i x / (2 * a✝);  x : X;  a : p x = 0;  b : fderiv ℝ p x = 0  ⊢ (2 * k * ‖d x‖ * m k ‖d x‖ + a✝ * m k ‖d x‖ ^ 3 / 2) * p x ^ 2 + m k ‖d x‖ * G p i x / (2 * a✝) = 0 -/ simp [G,a,b])
  have N : Ng _ := ⟨(H.1.sub' R).const_mul Z,by
    --> ⊢ ∫ (x : X), Z * (1 / ‖d x‖ * m k ‖d x‖ ^ 2 * p x ^ 2 - ((2 * k * ‖d x‖ * m k ‖d x‖ + a * m k ‖d x‖ ^ 3 / 2) * p x ^ 2 + m k ‖d x‖ * G p i x / (2 * a))) ≤ 0
    rw [integral_const_mul]; erw [integral_sub H.1 R]; /-> ⊢ Z * ((∫ (a : X), 1 / ‖d a‖ * m k ‖d a‖ ^ 2 * p a ^ 2) - ∫ (a_1 : X), (2 * k * ‖d a_1‖ * m k ‖d a_1‖ + a * m k ‖d a_1‖ ^ 3 / 2) * p a_1 ^ 2 + m k ‖d a_1‖ * G p i a_1 / (2 * a)) ≤ 0 -/ exact mul_nonpos_of_nonneg_of_nonpos hz.le (sub_nonpos.2 H.2)⟩
  --> N : Ng fun x => Z * (1 / ‖d x‖ * m k ‖d x‖ ^ 2 * p x ^ 2 - ((2 * k * ‖d x‖ * m k ‖d x‖ + a * m k ‖d x‖ ^ 3 / 2) * p x ^ 2 + m k ‖d x‖ * G p i x / (2 * a)))
  convert N using 2
  --> x✝ : X
  --> ⊢ (Z / ‖x✝ i - c‖ - P Z k t ‖x✝ i - c‖) * p x✝ ^ 2 - m k ‖x✝ i - c‖ * G p i x✝ / (2 * t) = Z * (1 / ‖d x✝‖ * m k ‖d x✝‖ ^ 2 * p x✝ ^ 2 - ((2 * k * ‖d x✝‖ * m k ‖d x✝‖ + a * m k ‖d x✝‖ ^ 3 / 2) * p x✝ ^ 2 + m k ‖d x✝‖ * G p i x✝ / (2 * a)))
  simp only [P,d,a,Pi.sub_apply,div_eq_mul_inv]; generalize (‖(_:Space)‖)⁻¹=w; field_simp; /-> w : ℝ  ⊢ Z * t * (w * 2 - (2 * (w * (1 - m k ‖x✝ i - c‖ ^ 2) + m k ‖x✝ i - c‖ * 2 * k * ‖x✝ i - c‖) + Z * m k ‖x✝ i - c‖ ^ 3 * t)) * p x✝ ^ 2 - m k ‖x✝ i - c‖ * G p i x✝ = m k ‖x✝ i - c‖ * (Z * w * m k ‖x✝ i - c‖ * 2 * t * p x✝ ^ 2 - (Z * t * p x✝ ^ 2 * (2 ^ 2 * k * ‖x✝ i - c‖ + Z * m k ‖x✝ i - c‖ ^ 2 * t) + G p i x✝)) -/ ring
lemma en (t B:ℝ) (H:∀ i,Integrable (fun x => V (x i)*p x^2) ∧ ∫ x,V (x i)*p x^2 ≤ B+(∫ x,G p i x)/t) :
    K p/2+mean (pairSum fun r => 1/r) p-29*B-K p/t ≤ S.energy p-nuclearRepulsion nuclei ∧ S.energy p-nuclearRepulsion nuclei ≤ K p/2+mean (pairSum fun r => 1/r) p := by
  have A := sm .univ fun i _ => H i
  --> A : Integrable (fun x => ∑ i, V (x i) * p x ^ 2) volume ∧ ∫ (x : X), ∑ i, V (x i) * p x ^ 2 ≤ ∑ i, (B + (∫ (x : X), G p i x) / t)
  have w := (wb h 1 one_pos).1
  --> w : Integrable (fun x => pairSum (fun r => 1 / r) x * p x ^ 2) volume
  have g := (integrable_finset_sum .univ fun i _ => ig h i).div_const 2
  --> g : Integrable (fun x => (∑ i, G p i x) / 2) volume
  have E : S.energy p=∫ x,((∑ i,G p i x)/2+pairSum (fun r => 1/r) x*p x^2+nuclearRepulsion nuclei*p x^2)-∑ i,V (x i)*p x^2 := by
    unfold Particles.energy; congr 1; ext x
    --> x : Fin 29 → Space  ⊢ kinetic S.mass p x + S.potential x * p x ^ 2 = …
    simp only [S,molecule,kinetic,coulomb,G,ee,V,pairSum,Finset.sum_sub_distrib,← Finset.sum_div,← Finset.sum_mul]; ring
  have n := (ip h).const_mul (nuclearRepulsion nuclei)
  --> n : Integrable (fun x => nuclearRepulsion nuclei * p x ^ 2) volume
  rw [integral_sub ((g.fun_add w).fun_add n) A.1,integral_add (g.fun_add w) n,integral_add g w,integral_div,integral_finset_sum _ fun i _ => ig h i,integral_const_mul,h.2.2.2] at E
  --> E : S.energy p = ((∑ i, ∫ (a : X), G p i a) / 2 + ∫ (a : X), pairSum (fun r => 1 / r) a * p a ^ 2) + nuclearRepulsion nuclei * 1 - ∫ (a : X), ∑ i, V (a i) * p a ^ 2
  have z : 0≤∫ x:X,∑ i,V (x i)*p x^2 := by simp only [V,nuclei,List.map_cons,List.map_nil,List.sum_cons,List.sum_nil,add_zero]; /-> ⊢ 0 ≤ ∫ (x : X), ∑ x_1, (6 / ‖x x_1 - !₂[-4e-3, -0.377, -3.438]‖ + (6 / ‖x x_1 - !₂[0, 0.284, -1.264]‖ + (8 / ‖x x_1 - !₂[-7e-3, 1.019, 1.056]‖ + (6 / ‖x x_1 - !₂[62e-3, -0.696, 2.959]‖ + (1 / ‖x x_1 - !₂[-1e-3, -0.843, -5.359]‖ + (1 / ‖x x_1 - !₂[-0.122, -2.677, 2.567]‖ + 1 / ‖x x_1 - !₂[-0.17, 0.102, 4.802]‖)))))) * p x ^ 2 -/ positivity
  have b : _ ≤ 29*B+K p/t := A.2.trans_eq (by simp [K,Finset.sum_add_distrib,← Finset.mul_sum,← Finset.sum_div] <;> ring)
  --> b : ∫ (x : X), ∑ i, V (x i) * p x ^ 2 ≤ 29 * B + K p / t
  unfold K mean at *
  --> b : ∫ (x : X), ∑ i, V (x i) * p x ^ 2 ≤ 29 * B + (∑ i, ∫ (x : X), G p i x) / t
  --> ⊢ ((∑ i, ∫ (x : X), G p i x) / 2 + ∫ (x : Fin 29 → Space), pairSum (fun r => 1 / r) x * p x ^ 2) - 29 * B - (∑ i, ∫ (x : X), G p i x) / t ≤ … ∧ … ≤ (∑ i, ∫ (x : X), G p i x) / 2 + ∫ (x : Fin 29 → Space), pairSum (fun r => 1 / r) x * p x ^ 2
  constructor <;> linarith
end
lemma ex0 : ∃ p:X → ℝ,ContDiff ℝ (⊤:ℕ∞) p ∧ HasCompactSupport p ∧ Pauli 15 p ∧ ∃ x,p x≠0 := by
  let y:X := fun i => EuclideanSpace.single 0 (i.val:ℝ)
  let b:ContDiffBump (0:Space) := ⟨30,31,by norm_num,by norm_num⟩
  refine ⟨fun x => (Matrix.vandermonde fun i => x i 0).det*∏ i,b (x i),?_,?_,?_,y,?_⟩
  --> ⊢ ContDiff ℝ ↑⊤ fun x => (Matrix.vandermonde fun i => (x i).ofLp 0).det * ∏ i, ↑b (x i)
  · simp only [Matrix.det_vandermonde]
    --> ⊢ ContDiff ℝ ↑⊤ fun x => (∏ i, ∏ j > i, ((x j).ofLp 0 - (x i).ofLp 0)) * ∏ i, ↑b (x i)
    exact (contDiff_prod fun i _ => contDiff_prod fun j _ => by fun_prop).mul (contDiff_prod fun i _ => b.contDiff.comp (by fun_prop))
  --> ⊢ HasCompactSupport fun x => (Matrix.vandermonde fun i => (x i).ofLp 0).det * ∏ i, ↑b (x i)
  · refine HasCompactSupport.intro (isCompact_univ_pi fun _ => b.hasCompactSupport) fun x hx => ?_
    --> x : X;  hx : x ∉ Set.univ.pi fun x => tsupport ↑b
    --> ⊢ (Matrix.vandermonde fun i => (x i).ofLp 0).det * ∏ i, ↑b (x i) = 0
    simp only [Set.mem_univ_pi,not_forall] at hx
    --> hx : ∃ x_1, x x_1 ∉ tsupport ↑b
    obtain ⟨i,hi⟩ := hx
    --> i : Fin 29;  hi : x i ∉ tsupport ↑b
    exact mul_eq_zero_of_right _ (Finset.prod_eq_zero (Finset.mem_univ i) (image_eq_zero_of_notMem_tsupport hi))
  --> ⊢ Pauli 15 fun x => (Matrix.vandermonde fun i => (x i).ofLp 0).det * ∏ i, ↑b (x i)
  · intro i j n _ x
    --> i j : Fin 29;  n : i ≠ j;  a✝ : ↑i < 15 ↔ ↑j < 15;  x : Fin 29 → Space
    --> ⊢ (fun x => …) (x ∘ ⇑(Equiv.swap i j)) = -(fun x => (Matrix.vandermonde fun i => (x i).ofLp 0).det * ∏ i, ↑b (x i)) x
    have := Matrix.det_permute (Equiv.swap i j) (Matrix.vandermonde fun i => x i 0)
    --> this : ((Matrix.vandermonde fun i => (x i).ofLp 0).submatrix (⇑(Equiv.swap i j)) id).det = ↑↑(Equiv.Perm.sign (Equiv.swap i j)) * (Matrix.vandermonde fun i => (x i).ofLp 0).det
    rw [Equiv.Perm.sign_swap n] at this
    --> this : … = ↑↑(-1) * …
    beta_reduce; rw [← neg_mul]
    --> ⊢ (Matrix.vandermonde fun i_1 => ((x ∘ ⇑(Equiv.swap i j)) i_1).ofLp 0).det * ∏ i_1, ↑b ((x ∘ ⇑(Equiv.swap i j)) i_1) = -… * ∏ i, ↑b (x i)
    exact congrArg₂ (·*·) (this.trans (by simp)) (Equiv.prod_comp (Equiv.swap i j) fun i => b (x i))
  --> ⊢ (fun x => (Matrix.vandermonde fun i => (x i).ofLp 0).det * ∏ i, ↑b (x i)) y ≠ 0
  · refine mul_ne_zero (Matrix.det_vandermonde_ne_zero_iff.2 fun i j h => by simpa [y,Fin.ext_iff] using h) (Finset.prod_ne_zero_iff.2 fun i _ => ?_)
    --> i : Fin 29;  x✝ : i ∈ Finset.univ  ⊢ ↑b (y i) ≠ 0
    rw [b.one_of_mem_closedBall (by simp [y,b] <;> omega)]; /-> ⊢ 1 ≠ 0 -/ simp
lemma ex1 (e:ℝ) (he:0<e) : ∃ p,S.IsState p ∧ K p<e := by
  obtain ⟨p,c,s,a,y,hy⟩ := ex0
  --> p : X → ℝ;  c : ContDiff ℝ (↑⊤) p;  s : HasCompactSupport p;  a : Pauli 15 p;  y : X;  hy : p y ≠ 0
  have n : 0<∫ x,p x^2 := Continuous.integral_pos_of_hasCompactSupport_nonneg_nonzero (x:=y) (c.continuous.pow 2) (s.comp_left (g:=fun x:ℝ => x^2) (by simp)) (fun x => sq_nonneg _) (by simpa)
  have T : ∀ᶠ t in 𝓝 (0:ℝ),t^2*(K p/∫ x,p x^2)<e := ContinuousAt.eventually_lt (by fun_prop) (by fun_prop) (by simpa)
  obtain ⟨t,ht,T⟩ := T.exists_gt
  --> t : ℝ;  ht : 0 < t;  T : t ^ 2 * (K p / ∫ (x : X), p x ^ 2) < e
  obtain ⟨J,j,H⟩ : ∃ J:ℝ,0<J ∧ ∀ f:X → ℝ,∫ x,f (t • x)=J*∫ x,f x :=
    ⟨|(t^Module.finrank ℝ X)⁻¹|,by positivity,fun f => Measure.integral_comp_smul volume f t⟩
  obtain ⟨b,hb⟩ : ∃ b:ℝ,b^2=1/(J*∫ x,p x^2) := ⟨_,Real.sq_sqrt (by positivity)⟩
  refine ⟨fun x => b*p (t • x),⟨by fun_prop,(s.comp_smul ht.ne').mul_left,?_,?_⟩,lt_of_eq_of_lt ?_ T⟩
  --> ⊢ S.Allowed fun x => b * p (t • x)
  · intro i j n m x
    --> i j : Fin 29;  n : i ≠ j;  m : ↑i < 15 ↔ ↑j < 15;  x : Fin 29 → Space
    --> ⊢ (fun x => b * p (t • x)) (x ∘ ⇑(Equiv.swap i j)) = -(fun x => b * p (t • x)) x
    exact (congrArg (b*·) (a i j n m (t • x))).trans (mul_neg _ _)
  --> ⊢ ∫ (x : Fin 29 → Space), (fun x => b * p (t • x)) x ^ 2 = 1
  · simp only [mul_pow,integral_const_mul]; rw [H (p ·^2),hb]; /-> ⊢ 1 / (J * ∫ (x : X), p x ^ 2) * (J * ∫ (x : X), p x ^ 2) = 1 -/ field_simp
  --> ⊢ (K fun x => b * p (t • x)) = t ^ 2 * (K p / ∫ (x : X), p x ^ 2)
  have D (i x) : G (fun x => b*p (t • x)) i x=b^2*t^2*G p i (t • x) := by
    have d : HasFDerivAt (fun x => b*p (t • x)) _ x := ((c.differentiable (by simp) (t • x)).hasFDerivAt.comp x ((hasFDerivAt_id (𝕜:=ℝ) x).const_smul t)).const_mul b
    --> d : HasFDerivAt (fun x => b * p (t • x)) (b • fderiv ℝ p (t • x) ∘SL (t • ContinuousLinearMap.id ℝ X)) x
    simp [G,d.fderiv,Finset.mul_sum,mul_pow,mul_assoc]
  simp only [K,D,integral_const_mul,H,← Finset.mul_sum,hb]; /-> ⊢ 1 / (J * ∫ (x : X), p x ^ 2) * t ^ 2 * (J * ∑ i, ∫ (x : X), G p i x) = t ^ 2 * ((∑ i, ∫ (x : X), G p i x) / ∫ (x : X), p x ^ 2) -/ field_simp
lemma far (v a b:Space) (d:ℝ) (h:d^2≤‖a-b‖^2) : d≤‖v-a‖+‖v-b‖ := by
  rw [norm_sub_rev v a]
  --> ⊢ d ≤ ‖a - v‖ + ‖v - b‖
  exact (le_of_sq_le_sq h (norm_nonneg _)).trans (norm_sub_le_norm_sub_add_norm_sub _ _ _)
lemma out (Z k t R r:ℝ) (h:0≤Z ∧ 0≤k ∧ 0<R ∧ 1≤k*R^2) (l:R≤r) : m k r=0 ∧ P Z k t r≤Z/R := by
  obtain ⟨a,b,c,d⟩ := h
  --> a : 0 ≤ Z;  b : 0 ≤ k;  c : 0 < R;  d : 1 ≤ k * R ^ 2
  have : k*R^2≤k*r^2 := by gcongr
  have z : m k r=0 := max_eq_right (by linarith)
  refine ⟨z,?_⟩
  --> ⊢ P Z k t r ≤ Z / R
  rw [show P Z k t r=Z/r by rw [P,z]; ring]; /-> ⊢ Z / r ≤ Z / R -/ gcongr
lemma b13302 (r:ℝ) (a:0≤r-0) (b:0≤133/2500-r) : m (10000/17689) r≤1 ∧ P 8 (10000/17689) 1 r≤4101/125 := by
  have e : m (10000/17689) r=1-(10000/17689)*r^2 := max_eq_left (by nlinarith)
  have f : (1-(1-(10000/17689)*r^2)^2)/r=2*(10000/17689)*r-(10000/17689)^2*r^3 := by
    by_cases z:r=0
    --> z : r = 0
    · simp [z]
    --> z : ¬r = 0
    field_simp; /-> ⊢ 17689 ^ 2 - (17689 - 10000 * r ^ 2) ^ 2 = 10000 * r ^ 2 * (17689 * 2 - 10000 * r ^ 2) -/ ring
  have : 0≤(197265625000000000000/5534900853769)*(r-0)^0*(133/2500-r)^6+(126167968750000000000000/736141813551277)*(r-0)^1*(133/2500-r)^5+(242282421875000000000000/736141813551277)*(r-0)^2*(133/2500-r)^4+(4739062500000000000000/15023302317373)*(r-0)^3*(133/2500-r)^3+(111074441875000000000000/736141813551277)*(r-0)^4*(133/2500-r)^2+(21214508750000000000000/736141813551277)*(r-0)^5*(133/2500-r)^1+(3352381000000000000/736141813551277)*(r-0)^6*(133/2500-r)^0 := by generalize r-0=u at *; generalize 133/2500-r=v at *; /-> u : ℝ;  a : 0 ≤ u;  v : ℝ;  b : 0 ≤ v  ⊢ 0 ≤ … * u ^ 0 * v ^ 6 + … * u ^ 1 * v ^ 5 + … * u ^ 2 * v ^ 4 + … * u ^ 3 * v ^ 3 + … * u ^ 4 * v ^ 2 + … * u ^ 5 * v ^ 1 + … * u ^ 6 * v ^ 0 -/ positivity
  rw [P,e,f]; /-> ⊢ 1 - 10000 / 17689 * r ^ 2 ≤ 1 ∧ 8 * (2 * (10000 / 17689) * r - (10000 / 17689) ^ 2 * r ^ 3 + 2 * (10000 / 17689) * r * (1 - 10000 / 17689 * r ^ 2) + 1 * 8 * (1 - 10000 / 17689 * r ^ 2) ^ 3 / 2) ≤ 4101 / 125 -/ exact ⟨by linarith [sq_nonneg r],by linarith⟩

-- Left out here: 30 repetitive declarations (b14217, b15211, b16205, …, b40620).
lemma geo1 {r0:ℝ} {r1:ℝ} {r2:ℝ} {r3:ℝ} {r4:ℝ} {r5:ℝ} {r6:ℝ} (d10:941/200≤r1+r0) (d20:2433/1000≤r2+r0) (d21:284/125≤r2+r1) (d30:1281/500≤r3+r0) (d31:1281/200≤r3+r1) (d32:867/200≤r3+r2) (d40:6679/1000≤r4+r0) (d41:247/125≤r4+r1) (d42:4247/1000≤r4+r2) (d43:8319/1000≤r4+r3) (d50:1997/500≤r5+r0) (d51:6431/1000≤r5+r1) (d52:4843/1000≤r5+r2) (d53:2027/1000≤r5+r3) (d54:1017/125≤r5+r4) (d60:193/50≤r6+r0) (d61:1651/200≤r6+r1) (d62:6071/1000≤r6+r2) (d63:2021/1000≤r6+r3) (d64:5103/500≤r6+r4) (d65:1783/500≤r6+r5) (z0:0≤r0) (z1:0≤r1) (z2:0≤r2) (z3:0≤r3) (z4:0≤r4) (z5:0≤r5) (z6:0≤r6) : m (10000/17689) r0+m (10000/13689) r1+m (100/121) r2+m (10000/15129) r3+m (25/16) r4+m (10000/6241) r5+m (2500/1521) r6≤1 ∧ P 8 (10000/17689) 1 r0+P 6 (10000/13689) 1 r1+P 6 (100/121) 1 r2+P 6 (10000/15129) 1 r3+P 1 (25/16) 1 r4+P 1 (10000/6241) 1 r5+P 1 (2500/1521) 1 r6≤2039/50 := by
  have lo := z0
  rcases le_total r0 (133/2500) with hi|lo
  · obtain ⟨_,_⟩ := b13302 r0 (sub_nonneg.2 lo) (sub_nonneg.2 hi)
    obtain ⟨_,_⟩ := out 6 (10000/13689) 1 (23259/5000) r1 (by norm_num) (by linarith only [hi,d10])
    obtain ⟨_,_⟩ := out 6 (100/121) 1 (11899/5000) r2 (by norm_num) (by linarith only [hi,d20])
    obtain ⟨_,_⟩ := out 6 (10000/15129) 1 (1568/625) r3 (by norm_num) (by linarith only [hi,d30])
    obtain ⟨_,_⟩ := out 1 (25/16) 1 (33129/5000) r4 (by norm_num) (by linarith only [hi,d40])
    obtain ⟨_,_⟩ := out 1 (10000/6241) 1 (2463/625) r5 (by norm_num) (by linarith only [hi,d50])
    obtain ⟨_,_⟩ := out 1 (2500/1521) 1 (9517/2500) r6 (by norm_num) (by linarith only [hi,d60])
    constructor <;> linarith
  rcases le_total r0 (399/5000) with hi|lo
  · obtain ⟨_,_⟩ := b14217 r0 (sub_nonneg.2 lo) (sub_nonneg.2 hi)
    obtain ⟨_,_⟩ := out 6 (10000/13689) 1 (11563/2500) r1 (by norm_num) (by linarith only [hi,d10])
    obtain ⟨_,_⟩ := out 6 (100/121) 1 (5883/2500) r2 (by norm_num) (by linarith only [hi,d20])
    obtain ⟨_,_⟩ := out 6 (10000/15129) 1 (12411/5000) r3 (by norm_num) (by linarith only [hi,d30])
    obtain ⟨_,_⟩ := out 1 (25/16) 1 (8249/1250) r4 (by norm_num) (by linarith only [hi,d40])
    obtain ⟨_,_⟩ := out 1 (10000/6241) 1 (19571/5000) r5 (by norm_num) (by linarith only [hi,d50])
    obtain ⟨_,_⟩ := out 1 (2500/1521) 1 (18901/5000) r6 (by norm_num) (by linarith only [hi,d60])
    constructor <;> linarith
  rcases le_total r0 (133/1250) with hi|lo
  · obtain ⟨_,_⟩ := b15211 r0 (sub_nonneg.2 lo) (sub_nonneg.2 hi)
    obtain ⟨_,_⟩ := out 6 (10000/13689) 1 (22993/5000) r1 (by norm_num) (by linarith only [hi,d10])
    obtain ⟨_,_⟩ := out 6 (100/121) 1 (11633/5000) r2 (by norm_num) (by linarith only [hi,d20])
    obtain ⟨_,_⟩ := out 6 (10000/15129) 1 (6139/2500) r3 (by norm_num) (by linarith only [hi,d30])
    obtain ⟨_,_⟩ := out 1 (25/16) 1 (32863/5000) r4 (by norm_num) (by linarith only [hi,d40])
    obtain ⟨_,_⟩ := out 1 (10000/6241) 1 (9719/2500) r5 (by norm_num) (by linarith only [hi,d50])
    obtain ⟨_,_⟩ := out 1 (2500/1521) 1 (2346/625) r6 (by norm_num) (by linarith only [hi,d60])
    constructor <;> linarith
  rcases le_total r0 (133/1000) with hi|lo
  · obtain ⟨_,_⟩ := b16205 r0 (sub_nonneg.2 lo) (sub_nonneg.2 hi)
    obtain ⟨_,_⟩ := out 6 (10000/13689) 1 (1143/250) r1 (by norm_num) (by linarith only [hi,d10])
    … (86 more lines like those above)
    constructor <;> linarith
  have lo := z1
  rcases le_total r1 (351/2000) with hi|lo
  · obtain ⟨_,_⟩ := b26112 r1 (sub_nonneg.2 lo) (sub_nonneg.2 hi)
    obtain ⟨_,_⟩ := out 8 (10000/17689) 1 (9059/2000) r0 (by norm_num) (by linarith only [hi,d10])
    … (32 more lines like those above)
    constructor <;> linarith
  have lo := z2
  rcases le_total r2 (33/200) with hi|lo
  · obtain ⟨_,_⟩ := b29870 r2 (sub_nonneg.2 lo) (sub_nonneg.2 hi)
    obtain ⟨_,_⟩ := out 8 (10000/17689) 1 (567/250) r0 (by norm_num) (by linarith only [hi,d20])
    … (126 more lines like those above)
    constructor <;> linarith
  obtain ⟨_,_⟩ := out 8 (10000/17689) 1 (133/100) r0 (by norm_num) (by assumption)
  obtain ⟨_,_⟩ := out 6 (10000/13689) 1 (117/100) r1 (by norm_num) (by assumption)
  obtain ⟨_,_⟩ := out 6 (100/121) 1 (11/10) r2 (by norm_num) (by assumption)
  obtain ⟨_,_⟩ := out 6 (10000/15129) 1 (123/100) r3 (by norm_num) (by assumption)
  obtain ⟨_,_⟩ := out 1 (25/16) 1 (4/5) r4 (by norm_num) (by assumption)
  obtain ⟨_,_⟩ := out 1 (10000/6241) 1 (79/100) r5 (by norm_num) (by assumption)
  obtain ⟨_,_⟩ := out 1 (2500/1521) 1 (39/50) r6 (by norm_num) (by assumption)
  constructor <;> linarith
lemma v1 {p} (h:S.IsState p) (i) : Integrable (fun x => V (x i)*p x^2) ∧ ∫ x,V (x i)*p x^2 ≤ 2039/50+(∫ x,G p i x)/2 := by
  have a (Z:ℝ) (c:Space) : Integrable fun x => Z/‖x i-c‖*p x^2 := by
    simpa [div_eq_mul_inv,mul_assoc] using (plain h i (fun x => x i-c) (by fun_prop) (by intros; simp [ee]; abel) 1 one_pos).1.const_mul Z
  have I : Integrable fun x => V (x i)*p x^2 := by
    simp only [V,nuclei,List.map_cons,List.map_nil,List.sum_cons,List.sum_nil,add_zero,add_mul]
    --> ⊢ Integrable (fun x => 6 / ‖x i - !₂[-4e-3, -0.377, -3.438]‖ * p x ^ 2 + (6 / ‖x i - !₂[0, 0.284, -1.264]‖ * p x ^ 2 + (8 / ‖x i - !₂[-7e-3, 1.019, 1.056]‖ * p x ^ 2 + (6 / ‖x i - !₂[62e-3, -0.696, 2.959]‖ * p x ^ 2 + (1 / ‖x i - !₂[-1e-3, -0.843, -5.359]‖ * p x ^ 2 + (1 / ‖x i - !₂[-0.122, -2.677, 2.567]‖ * p x ^ 2 + 1 / ‖x i - !₂[-0.17, 0.102, 4.802]‖ * p x ^ 2)))))) volume
    iterate 6 refine (a _ _).fun_add ?_
    --> ⊢ Integrable (fun x => 1 / ‖x i - !₂[-0.17, 0.102, 4.802]‖ * p x ^ 2) volume
    exact a _ _
  have n := Ng.ad (loc h i !₂[-0.007, 1.019, 1.056] 8 (10000/17689) 1 (by norm_num) (by norm_num) (by norm_num)) <| Ng.ad (loc h i !₂[-0.004, -0.377, -3.438] 6 (10000/13689) 1 (by norm_num) (by norm_num) (by norm_num)) <| Ng.ad (loc h i !₂[0, 0.284, -1.264] 6 (100/121) 1 (by norm_num) (by norm_num) (by norm_num)) <| Ng.ad (loc h i !₂[0.062, -0.696, 2.959] 6 (10000/15129) 1 (by norm_num) (by norm_num) (by norm_num)) <| Ng.ad (loc h i !₂[-0.001, -0.843, -5.359] 1 (25/16) 1 (by norm_num) (by norm_num) (by norm_num)) <| Ng.ad (loc h i !₂[-0.122, -2.677, 2.567] 1 (10000/6241) 1 (by norm_num) (by norm_num) (by norm_num)) <| (loc h i !₂[-0.17, 0.102, 4.802] 1 (2500/1521) 1 (by norm_num) (by norm_num) (by norm_num))
  have A := (ip h).const_mul (2039/50)
  --> A : Integrable (fun x => 2039 / 50 * p x ^ 2) volume
  have B := (ig h i).div_const 2
  --> B : Integrable (fun x => G p i x / 2) volume
  refine ⟨I,(integral_mono I (n.1.fun_add (A.fun_add B)) fun x => ?_).trans ?_⟩
  · have g := geo1 (far (x i) !₂[-0.004, -0.377, -3.438] !₂[-0.007, 1.019, 1.056] _ (by rw [ns]; simp <;> norm_num)) (far (x i) !₂[0, 0.284, -1.264] !₂[-0.007, 1.019, 1.056] _ (by rw [ns]; simp <;> norm_num)) (far (x i) !₂[0, 0.284, -1.264] !₂[-0.004, -0.377, -3.438] _ (by rw [ns]; simp <;> norm_num)) (far (x i) !₂[0.062, -0.696, 2.959] !₂[-0.007, 1.019, 1.056] _ (by rw [ns]; simp <;> norm_num)) (far (x i) !₂[0.062, -0.696, 2.959] !₂[-0.004, -0.377, -3.438] _ (by rw [ns]; simp <;> norm_num)) (far (x i) !₂[0.062, -0.696, 2.959] !₂[0, 0.284, -1.264] _ (by rw [ns]; simp <;> norm_num)) (far (x i) !₂[-0.001, -0.843, -5.359] !₂[-0.007, 1.019, 1.056] _ (by rw [ns]; simp <;> norm_num)) (far (x i) !₂[-0.001, -0.843, -5.359] !₂[-0.004, -0.377, -3.438] _ (by rw [ns]; simp <;> norm_num)) (far (x i) !₂[-0.001, -0.843, -5.359] !₂[0, 0.284, -1.264] _ (by rw [ns]; simp <;> norm_num)) (far (x i) !₂[-0.001, -0.843, -5.359] !₂[0.062, -0.696, 2.959] _ (by rw [ns]; simp <;> norm_num)) (far (x i) !₂[-0.122, -2.677, 2.567] !₂[-0.007, 1.019, 1.056] _ (by rw [ns]; simp <;> norm_num)) (far (x i) !₂[-0.122, -2.677, 2.567] !₂[-0.004, -0.377, -3.438] _ (by rw [ns]; simp <;> norm_num)) (far (x i) !₂[-0.122, -2.677, 2.567] !₂[0, 0.284, -1.264] _ (by rw [ns]; simp <;> norm_num)) (far (x i) !₂[-0.122, -2.677, 2.567] !₂[0.062, -0.696, 2.959] _ (by rw [ns]; simp <;> norm_num)) (far (x i) !₂[-0.122, -2.677, 2.567] !₂[-0.001, -0.843, -5.359] _ (by rw [ns]; simp <;> norm_num)) (far (x i) !₂[-0.17, 0.102, 4.802] !₂[-0.007, 1.019, 1.056] _ (by rw [ns]; simp <;> norm_num)) (far (x i) !₂[-0.17, 0.102, 4.802] !₂[-0.004, -0.377, -3.438] _ (by rw [ns]; simp <;> norm_num)) (far (x i) !₂[-0.17, 0.102, 4.802] !₂[0, 0.284, -1.264] _ (by rw [ns]; simp <;> norm_num)) (far (x i) !₂[-0.17, 0.102, 4.802] !₂[0.062, -0.696, 2.959] _ (by rw [ns]; simp <;> norm_num)) (far (x i) !₂[-0.17, 0.102, 4.802] !₂[-0.001, -0.843, -5.359] _ (by rw [ns]; simp <;> norm_num)) (far (x i) !₂[-0.17, 0.102, 4.802] !₂[-0.122, -2.677, 2.567] _ (by rw [ns]; simp <;> norm_num)) (norm_nonneg _) (norm_nonneg _) (norm_nonneg _) (norm_nonneg _) (norm_nonneg _) (norm_nonneg _) (norm_nonneg _) 
    --> x : Fin 29 → Space  ⊢ (long)
    simp only [V,nuclei,List.map_cons,List.map_nil,List.sum_cons,List.sum_nil,add_zero]
    linear_combination mul_le_mul_of_nonneg_right g.2 (sq_nonneg (p x))+(mul_le_mul_of_nonneg_right g.1 (G0 p i x))/2
  rw [integral_add n.1 (A.fun_add B),integral_add A B,integral_const_mul,integral_div,h.2.2.2]
  linarith only [n.2]

-- Left out here: 33 repetitive declarations (b68937, b69854, b70844, …, v2).
theorem main : Facts → Claim (-7124.80) ∧ ¬Claim (1182.65) := by
  intro _
  --> a✝ : Facts
  have w (p:X → ℝ) : 0 ≤ mean (pairSum fun r => 1/r) p := by unfold mean pairSum; /-> ⊢ 0 ≤ ∫ (x : Fin 29 → Space), (∑ i, ∑ j < i, (fun r => 1 / r) ‖x i - x j‖) * p x ^ 2 -/ positivity
  have bd : BddBelow (S.energy '' {p | S.IsState p}) := ⟨nuclearRepulsion nuclei-9999,by
    --> ⊢ nuclearRepulsion nuclei - 9999 ∈ lowerBounds (S.energy '' {p | S.IsState p})
    rintro _ ⟨p,h,rfl⟩; /-> p : (Fin 29 → Space) → ℝ;  h : p ∈ {p | S.IsState p}  ⊢ nuclearRepulsion nuclei - 9999 ≤ S.energy p -/ linarith [(en h _ _ (v1 h)).1,w p]⟩
  obtain ⟨q,hq,kq⟩ := ex1 (1/10^12) (by norm_num)
  --> q : (Fin 29 → Space) → ℝ;  hq : S.IsState q;  kq : K q < 1 / 10 ^ 12
  have E : S.groundEnergy≤nuclearRepulsion nuclei+0.001 := by
    have : S.groundEnergy≤S.energy q := csInf_le bd ⟨q,hq,rfl⟩
    have z := (wb hq (1/1000000) (by norm_num)).2
    --> z : mean (pairSum fun r => 1 / r) q ≤ 841 * (1 / 1000000) / 2 + 29 * (K q / (2 * (1 / 1000000)))
    rw [show K q/(2*(1/1000000))=500000*K q by ring] at z
    --> z : mean (pairSum fun r => 1 / r) q ≤ 841 * (1 / 1000000) / 2 + 29 * (500000 * K q)
    linear_combination this+(en hq _ _ (v1 hq)).2+z+(29000001/2)*kq.le
  let A := {a:ℝ | ∃ ε>0,∀ p,S.IsState p → S.energy p≤S.groundEnergy+ε → a≤ mean (pairSum fun r => 1/r) p-directEnergy p}
  have l : -7124.80∈A := ⟨0.001,(by norm_num),fun p h e => by linear_combination (29000/16943)*((en h _ _ (v2 h)).1+w p+e+E)+db h (16943/1000) (by norm_num)+w p⟩
  have r : ∀ a∈A,a≤1182.64 := by
    rintro a ⟨e,he,H⟩
    --> a e : ℝ;  he : e > 0
    --> H : ∀ (p : (Fin 29 → Space) → ℝ), S.IsState p → S.energy p ≤ S.groundEnergy + e → a ≤ mean (pairSum fun r => 1 / r) p - directEnergy p
    obtain ⟨_,⟨p,h,rfl⟩,z⟩ := exists_lt_of_csInf_lt (s:=S.energy '' {p | S.IsState p}) ⟨_,q,hq,rfl⟩ (show S.groundEnergy<S.groundEnergy+min e 0.001 from lt_add_of_pos_right _ (by positivity))
    --> p : (Fin 29 → Space) → ℝ;  h : p ∈ {p | S.IsState p};  z : S.energy p < S.groundEnergy + min e 1e-3
    have : 0≤directEnergy p := by unfold directEnergy mean; /-> ⊢ 0 ≤ (∫ (x : Fin 29 → Space), (fun x => ∫ (x_1 : Fin 29 → Space), (fun y => ∑ i, ∑ j, 1 / ‖x i - y j‖) x_1 * p x_1 ^ 2) x * p x ^ 2) / 2 -/ positivity
    linarith [H p h (by linarith [min_le_left e 0.001]),min_le_right e 0.001,(en h _ _ (v1 h)).1]
  refine ⟨le_csSup ⟨_,r⟩ l,not_le.2 ((csSup_le ⟨_,l⟩ r).trans_lt (by norm_num))⟩
end
```
